# LiBSi near the united atom: bounds proved in Lean

## Problem

I want rigorous lower and upper bounds on the amount by which the electrons' ground-state energy in LiBSi exceeds that in its united atom, Ti, in hartree. The nuclei are caught in a close collision, and span only about 0.034 bohr. In the united atom they are merged into one of charge 22. Both systems have 22 electrons. The Hamiltonian is the nonrelativistic Coulomb one, with fixed point nuclei, and their repulsion is left out. The Lean file below gives their positions in bohr. Each energy is the infimum over states of every spin.

## Result

The exact value is between 0 and 103.008.

## The claim in Lean 4

```lean
import Mathlib

open MeasureTheory

abbrev Space := EuclideanSpace ℝ (Fin 3)

/-- `N` quantum particles: their masses, their potential energy, and a condition on their wave function. -/
structure Particles (N : ℕ) where
  mass : Fin N → ℝ
  potential : (Fin N → Space) → ℝ
  Allowed : ((Fin N → Space) → ℝ) → Prop

def Particles.IsState {N : ℕ} (S : Particles N) (ψ : (Fin N → Space) → ℝ) : Prop :=
  ContDiff ℝ (⊤ : ℕ∞) ψ ∧ HasCompactSupport ψ ∧ S.Allowed ψ ∧ ∫ x, ψ x ^ 2 = 1

noncomputable def kinetic {N : ℕ} (mass : Fin N → ℝ) (ψ : (Fin N → Space) → ℝ)
    (x : Fin N → Space) : ℝ :=
  ∑ i, ∑ k, fderiv ℝ ψ x (Pi.single i (EuclideanSpace.single k 1)) ^ 2 / (2 * mass i)

noncomputable def Particles.energy {N : ℕ} (S : Particles N) (ψ : (Fin N → Space) → ℝ) : ℝ :=
  ∫ x, (kinetic S.mass ψ x + S.potential x * ψ x ^ 2)

noncomputable def Particles.groundEnergy {N : ℕ} (S : Particles N) : ℝ :=
  sInf (S.energy '' {ψ | S.IsState ψ})

/-- The Pauli principle for electrons, of which the first `up` have spin up and the rest spin down. -/
def Pauli {N : ℕ} (up : ℕ) (ψ : (Fin N → Space) → ℝ) : Prop :=
  ∀ i j : Fin N, i ≠ j → (i.val < up ↔ j.val < up) → ∀ x, ψ (x ∘ Equiv.swap i j) = -ψ x

/-- The Coulomb energy of electrons at `x`, among nuclei given as (charge, position). -/
noncomputable def coulomb {N : ℕ} (nuclei : List (ℝ × Space)) (x : Fin N → Space) : ℝ :=
  ∑ i, ((∑ j ∈ Finset.Iio i, 1 / ‖x i - x j‖) - (nuclei.map fun n => n.1 / ‖x i - n.2‖).sum)

/-- The Coulomb repulsion of the nuclei, with each pair counted once. -/
noncomputable def nuclearRepulsion : List (ℝ × Space) → ℝ
  | [] => 0
  | n :: rest => (rest.map fun m => n.1 * m.1 / ‖n.2 - m.2‖).sum + nuclearRepulsion rest

/-- `N` electrons, `up` of them with spin up, among fixed nuclei. -/
noncomputable def molecule (N up : ℕ) (nuclei : List (ℝ × Space)) : Particles N where
  mass _ := 1
  potential x := coulomb nuclei x + nuclearRepulsion nuclei
  Allowed := Pauli up

/-- The same particles, with a further condition on their wave function. -/
def Particles.restrict {N : ℕ} (S : Particles N) (P : ((Fin N → Space) → ℝ) → Prop) : Particles N :=
  { S with Allowed := fun ψ => S.Allowed ψ ∧ P ψ }

/-- The same particles, with `V` added to their potential energy. -/
def Particles.perturb {N : ℕ} (S : Particles N) (V : (Fin N → Space) → ℝ) : Particles N :=
  { S with potential := fun x => S.potential x + V x }

/-- The energy levels, by the min-max principle. They are counted from 0, with multiplicity. -/
noncomputable def Particles.level {N : ℕ} (S : Particles N) (k : ℕ) : ℝ :=
  sInf {E | ∃ ψ : Fin (k + 1) → (Fin N → Space) → ℝ, ∀ c : Fin (k + 1) → ℝ, ∑ a, c a ^ 2 = 1 →
    S.IsState (∑ a, c a • ψ a) ∧ S.energy (∑ a, c a • ψ a) ≤ E}

noncomputable def mean {N : ℕ} (f ψ : (Fin N → Space) → ℝ) : ℝ :=
  ∫ x, f x * ψ x ^ 2

/-- The value of `A` in the ground state, or its least value if there are several: the lower limit of
`A ψ` as the energy of `ψ` tends to the lowest. -/
noncomputable def Particles.groundValue {N : ℕ} (S : Particles N) (A : ((Fin N → Space) → ℝ) → ℝ) : ℝ :=
  sSup {a | ∃ ε > 0, ∀ ψ, S.IsState ψ → S.energy ψ ≤ S.groundEnergy + ε → a ≤ A ψ}

noncomputable def nuclei : List (ℝ × Space) :=
  [(3, !₂[0, 0, 0.02]), (14, !₂[0, 0, 0.0008]), (5, !₂[0, 0, -0.0142])]

noncomputable def united : List (ℝ × Space) :=
  [(22, !₂[0, 0, 0])]

noncomputable def quantity : ℝ :=
  (molecule 22 11 nuclei).groundEnergy - nuclearRepulsion nuclei
    - (molecule 22 11 united).groundEnergy

def Claim (bound : ℝ) : Prop :=
  bound ≤ quantity
```

No numerical facts are assumed, so `Facts` below is just `True`.

## Proof

Comments that start with `-->` or `/->` are Lean's own output: what is new in the first goal and its hypotheses before the next tactic, apart from very long entries. In them, … is a subterm that hasn't changed since that goal or hypothesis was last shown.

```lean
-- Left out here: 1198 repetitive declarations (Config, unit, unitOf, …, qd).
section
open QM Set
noncomputable section
lemma qder (s:ℝ) (h:0 ≤ s): HasDerivAt qq (qd s) s := by
 have i := hasDerivAt_id' s
 --> i : HasDerivAt (fun x => x) 1 s
 have H := (((i.fun_pow 1).const_mul (2240143/100000000:ℝ)).fun_add <| ((i.fun_pow 2).const_mul (93883/6250000:ℝ)).fun_add <| ((i.fun_pow 3).const_mul (275395033/100000000:ℝ)).fun_add <| ((i.fun_pow 4).const_mul (-80545177/100000000:ℝ)).fun_add <| ((i.fun_pow 5).const_mul (-314077417/20000000:ℝ)).fun_add <| ((i.fun_pow 6).const_mul (1356989669/20000000:ℝ)).fun_add <| ((i.fun_pow 7).const_mul (-13638556107/100000000:ℝ)).fun_add <| ((i.fun_pow 8).const_mul (14272661631/100000000:ℝ)).fun_add <| ((i.fun_pow 9).const_mul (-7501783557/100000000:ℝ)).fun_add <| ((i.fun_pow 10).const_mul (266009628019/17000000000:ℝ)).fun_add <|  hasDerivAt_const s (0:ℝ)).fun_div ((i.add_const (1/20)).fun_pow 2) (by positivity)
 refine (H.congr_deriv ?_).congr_of_eventuallyEq (.of_forall fun x=>?_)
 · norm_num [qd]; field_simp; ring
 --> x : ℝ
 --> ⊢ qq x = (fun y => (2240143 / 100000000 * y ^ 1 + (93883 / 6250000 * y ^ 2 + (275395033 / 100000000 * y ^ 3 + (-80545177 / 100000000 * y ^ 4 + (-314077417 / 20000000 * y ^ 5 + (1356989669 / 20000000 * y ^ 6 + (-13638556107 / 100000000 * y ^ 7 + (14272661631 / 100000000 * y ^ 8 + (-7501783557 / 100000000 * y ^ 9 + (266009628019 / 17000000000 * y ^ 10 + 0)))))))))) / (y + 1 / 20) ^ 2) x
 · simp only [qq]; ring
lemma qp0 (s:ℝ) (h0:0<s) (h:0 ≤ s) (h':s ≤ 1/25): 23.06/50*s*(22 - 25563*s/71) ≤ s*qd s+qq s-qq s^2 := by
 have H:0 ≤ -70761122198806749864361*s^19/289000000000000000000 + 1995546653476620683583*s^18/850000000000000000 - 4290094858434893740077*s^17/425000000000000000 + 21829958354209633011423*s^16/850000000000000000 - 3651340984878971453407*s^15/85000000000000000 + 8432509769793328132111*s^14/170000000000000000 - 17127419096346712072801*s^13/425000000000000000 + … (the rest is mostly numbers)
lemma qp1 (s:ℝ) (h0:0<s) (h:1/25 ≤ s) (h':s ≤ 71/100): 23.06/50*s*(8 - 713*s/71) ≤ s*qd s+qq s-qq s^2 := …  -- left out, as it's much like another proof
lemma qp2 (s:ℝ) (h0:0<s) (h:71/100 ≤ s) (h':s ≤ 1): 23.06/50*s*(3 - 3*s) ≤ s*qd s+qq s-qq s^2 := by
 have H:0 ≤ -70761122198806749864361*s^19/289000000000000000000 + 1995546653476620683583*s^18/850000000000000000 - 4290094858434893740077*s^17/425000000000000000 + 21829958354209633011423*s^16/850000000000000000 - 3651340984878971453407*s^15/85000000000000000 + 8432509769793328132111*s^14/170000000000000000 - 17127419096346712072801*s^13/425000000000000000 + … (the rest is mostly numbers)
end
end

-- Module Main
section
open QM Set
noncomputable section
def cl (r:ℝ):ℝ := min (50*|r|) 1
lemma cl0 (r): 0 ≤ cl r := by unfold cl; /-> ⊢ 0 ≤ min (50 * |r|) 1 -/ positivity
lemma clc {f:ℝ→ℝ} (h:ContinuousOn f (Icc 0 1)): Continuous (fun r=>f (cl r)) ∧ Slow fun x:Space=>f (cl ‖x-0‖) := by
 have m (r):cl r∈Icc 0 1 := ⟨cl0 r,min_le_right _ _⟩
 have c := h.comp_continuous (f:=cl) (by unfold cl; fun_prop) m
 --> c : Continuous (f ∘ cl)
 obtain ⟨C,H⟩ := isCompact_Icc.exists_bound_of_continuousOn h
 --> C : ℝ;  H : ∀ x ∈ Icc 0 1, ‖f x‖ ≤ C
 exact ⟨c,.of_bounded (c.measurable.comp (f:=fun x:Space=>‖x-0‖) (by fun_prop)) C fun x=>H _ (m _)⟩
def ww (r:ℝ):ℝ := 22*(1/r)-3*(1/max 0.02 r)-14*(1/max 0.0008 r)-5*(1/max 0.0142 r)
lemma sm {E} [NormedAddCommGroup E] [NormedSpace ℝ E] [MeasureSpace E] [BorelSpace E] (f:E→ℝ) (h:Measurable f) (z:ℝ) (hz:0<z): Slow fun x=>1/max z (f x) :=
 .of_bounded (by fun_prop) (1/z) fun x=>by rw [abs_of_pos (by positivity)]; gcongr; /-> ⊢ z ≤ max z (f x) -/ simp
lemma bar (u) (hu:Test u): ∫ x:Space,(23.06*ww ‖x‖)*u x^2 ≤ ∫ x,1*gradSq u x := by
 obtain ⟨c,a⟩ := clc (f:=qq) fun s h=>(qder s h.1).continuousAt.continuousWithinAt
 --> c : Continuous fun r => qq (cl r);  a : Slow fun x => qq (cl ‖x - 0‖)
 obtain ⟨-,b⟩ := clc (f:=qd) fun s h=>ContinuousAt.continuousWithinAt (by have:=h.1; unfold qd; fun_prop (disch:=positivity))
 --> b : Slow fun x => qd (cl ‖x - 0‖)
 have z:qd 1=0 := by norm_num [qd]
 have lo (r:ℝ) (h:0<r) (k:r ≤ 1/50):cl r=50*r := by unfold cl; /-> ⊢ min (50 * |r|) 1 = 50 * r -/ grind
 have hi (r:ℝ) (k:1/50<r):cl r=1 := by unfold cl; /-> ⊢ min (50 * |r|) 1 = 1 -/ grind
 have w:Weight fun x:Space=>qq (cl ‖x-0‖)/‖x-0‖^2 := a.div_weight (by fun_prop)
 refine barta_radial (g:=fun r=>qq (cl r)/r) (g':=fun r=>50*qd (cl r)/r-qq (cl r)/r^2) hu 0 (countable_singleton (1/50)) (c.continuousOn.div continuousOn_id fun _ h=>ne_of_gt h) ?_ (by simpa only [div_div,sq] using w) (((b.const_mul 50).div_weight (by fun_prop)).sub w) (by fun_prop) ?_ ?_
 --> ⊢ ∀ r > 0, r ∉ {1 / 50} → HasDerivAt (fun r => qq (cl r) / r) (50 * qd (cl r) / r - qq (cl r) / r ^ 2) r
 · intro r h n
   --> r : ℝ;  h : r > 0;  n : r ∉ {1 / 50}
   have H:HasDerivAt (fun r=>qq (cl r)) (50*qd (cl r)) r := by
    rcases lt_or_gt_of_ne (show r≠1/50 from n) with k|k
    --> k : r < 1 / 50
    · refine (((qder (50*r) (by positivity)).comp r ((hasDerivAt_id' r).const_mul 50)).congr_deriv (by rw [lo r h k.le]; ring)).congr_of_eventuallyEq ?_
      --> ⊢ (fun r => qq (cl r)) =ᶠ[nhds r] qq ∘ HMul.hMul 50
      filter_upwards [Ioo_mem_nhds h k] with x hx
      --> x : ℝ;  hx : x ∈ Ioo 0 (1 / 50)  ⊢ qq (cl x) = (qq ∘ HMul.hMul 50) x
      simp [lo x hx.1 hx.2.le]
    --> k : 1 / 50 < r
    · rw [hi r k,z,mul_zero]
      --> ⊢ HasDerivAt (fun r => qq (cl r)) 0 r
      apply (hasDerivAt_const r (qq 1)).congr_of_eventuallyEq
      --> ⊢ (fun r => qq (cl r)) =ᶠ[nhds r] fun x => qq 1
      filter_upwards [Ioi_mem_nhds k] with x hx
      --> x : ℝ;  hx : x ∈ Ioi (1 / 50)  ⊢ qq (cl x) = qq 1
      rw [hi x hx]
   exact (H.fun_div (hasDerivAt_id' r) h.ne').congr_deriv (by field_simp)
 --> ⊢ Weight fun x => 23.06 * ww ‖x‖
 · have s (k z:ℝ) (h) := ((sm (fun x:Space=>‖x‖) (by fun_prop) z h).const_mul k).weight
   --> s : ∀ (k z : ℝ), 0 < z → Weight fun x => k * (1 / max z ‖x‖)
   exact Weight.const_mul ((((show Weight fun x:Space=>22*(1/‖x‖) by fun_prop).sub (s 3 0.02 (by norm_num))).sub (s 14 0.0008 (by norm_num))).sub (s 5 0.0142 (by norm_num))) _
 --> ⊢ ∀ (x : Space), ∀ r > 0, ‖x - 0‖ = r → 0 ≤ 1 ∧ (1 = 0 → qq (cl r) / r = 0) ∧ 23.06 * ww ‖x‖ ≤ 50 * qd (cl r) / r - qq (cl r) / r ^ 2 + 2 * (qq (cl r) / r) / r - (qq (cl r) / r) ^ 2 / 1
 · intro x r h hx; rw [sub_zero] at hx; rw [hx]
   --> x : Space;  r : ℝ;  h : r > 0;  hx : ‖x‖ = r
   --> ⊢ 0 ≤ 1 ∧ (1 = 0 → qq (cl r) / r = 0) ∧ 23.06 * ww r ≤ …
   refine ⟨by norm_num,by simp,?_⟩
   --> ⊢ 23.06 * ww r ≤ 50 * qd (cl r) / r - qq (cl r) / r ^ 2 + 2 * (qq (cl r) / r) / r - (qq (cl r) / r) ^ 2 / 1
   unfold ww
   --> ⊢ 23.06 * (22 * (1 / r) - 3 * (1 / max 2e-2 r) - 14 * (1 / max 8e-4 r) - 5 * (1 / max 142e-4 r)) ≤ …
   rcases le_or_gt r (1/50) with k|k
   --> k : r ≤ 1 / 50
   · rw [lo r h k,max_eq_left (by linarith)]
     --> ⊢ 23.06 * (22 * (1 / r) - 3 * (1 / 2e-2) - 14 * (1 / max 8e-4 r) - 5 * (1 / max 142e-4 r)) ≤ 50 * qd (50 * r) / r - qq (50 * r) / r ^ 2 + 2 * (qq (50 * r) / r) / r - (qq (50 * r) / r) ^ 2 / 1
     have A:=qp0 (50*r) (by linarith)
     --> A : 0 ≤ 50 * r → 50 * r ≤ 1 / 25 → 23.06 / 50 * (50 * r) * (22 - 25563 * (50 * r) / 71) ≤ 50 * r * qd (50 * r) + qq (50 * r) - qq (50 * r) ^ 2
     have B:=qp1 (50*r) (by linarith)
     --> B : 1 / 25 ≤ 50 * r → 50 * r ≤ 71 / 100 → 23.06 / 50 * (50 * r) * (8 - 713 * (50 * r) / 71) ≤ 50 * r * qd (50 * r) + qq (50 * r) - qq (50 * r) ^ 2
     have C:=qp2 (50*r) (by linarith)
     --> C : 71 / 100 ≤ 50 * r → 50 * r ≤ 1 → 23.06 / 50 * (50 * r) * (3 - 3 * (50 * r)) ≤ 50 * r * qd (50 * r) + qq (50 * r) - qq (50 * r) ^ 2
     generalize qq (50*r)=Q at *
     --> Q : ℝ;  A : 0 ≤ 50 * r → 50 * r ≤ 1 / 25 → … ≤ 50 * r * qd (50 * r) + Q - Q ^ 2
     --> B : 1 / 25 ≤ 50 * r → 50 * r ≤ 71 / 100 → … ≤ 50 * r * qd (50 * r) + Q - Q ^ 2
     --> C : 71 / 100 ≤ 50 * r → 50 * r ≤ 1 → 23.06 / 50 * (50 * r) * (3 - 3 * (50 * r)) ≤ 50 * r * qd (50 * r) + Q - Q ^ 2
     --> ⊢ … ≤ 50 * qd (50 * r) / r - Q / r ^ 2 + 2 * (Q / r) / r - (Q / r) ^ 2 / 1
     generalize qd (50*r)=D at *
     --> D : ℝ
     --> A : 0 ≤ 50 * r → 50 * r ≤ 1 / 25 → 23.06 / 50 * (50 * r) * (22 - 25563 * (50 * r) / 71) ≤ 50 * r * D + Q - Q ^ 2
     --> B : 1 / 25 ≤ 50 * r → 50 * r ≤ 71 / 100 → … ≤ 50 * r * D + Q - Q ^ 2
     --> C : 71 / 100 ≤ 50 * r → 50 * r ≤ 1 → 23.06 / 50 * (50 * r) * (3 - 3 * (50 * r)) ≤ 50 * r * D + Q - Q ^ 2
     --> ⊢ … ≤ 50 * D / r - Q / r ^ 2 + 2 * (Q / r) / r - (Q / r) ^ 2 / 1
     rcases le_total r 0.0008 with l|l
     --> l : r ≤ 8e-4
     · have:=A (by linarith) (by linarith)
       --> this : 23.06 / 50 * (50 * r) * (22 - 25563 * (50 * r) / 71) ≤ 50 * r * D + Q - Q ^ 2
       rw [max_eq_left l,max_eq_left (by linarith)]; field_simp; /-> ⊢ 23.06 * r * (((22 * 2e-2 - r * 3) * 8e-4 - r * 2e-2 * 14) * 142e-4 - r * 2e-2 * 8e-4 * 5) ≤ 2e-2 * 8e-4 * 142e-4 * (r * 50 * D - Q + Q * 2 - Q ^ 2) -/ linarith
     --> l : 8e-4 ≤ r
     rcases le_total r 0.0142 with m|m
     --> m : r ≤ 142e-4
     · have:=B (by linarith) (by linarith)
       --> this : 23.06 / 50 * (50 * r) * (8 - 713 * (50 * r) / 71) ≤ 50 * r * D + Q - Q ^ 2
       rw [max_eq_right l,max_eq_left m]; field_simp; /-> ⊢ 23.06 * r * ((22 * 2e-2 - r * 3 - 2e-2 * 14) * 142e-4 - r * 2e-2 * 5) ≤ 2e-2 * 142e-4 * (r * 50 * D - Q + Q * 2 - Q ^ 2) -/ linarith
     --> m : 142e-4 ≤ r
     · have:=C (by linarith) (by linarith)
       --> this : 23.06 / 50 * (50 * r) * (3 - 3 * (50 * r)) ≤ 50 * r * D + Q - Q ^ 2
       rw [max_eq_right l,max_eq_right m]; field_simp; /-> ⊢ 23.06 * r * (22 * 2e-2 - r * 3 - 2e-2 * 14 - 2e-2 * 5) ≤ 2e-2 * (r * 50 * D - Q + Q * 2 - Q ^ 2) -/ linarith
   --> k : 1 / 50 < r
   · rw [hi r k,z]
     --> ⊢ … ≤ 50 * 0 / r - qq 1 / r ^ 2 + 2 * (qq 1 / r) / r - (qq 1 / r) ^ 2 / 1
     iterate 3 rw [max_eq_right (by linarith)]
     --> ⊢ 23.06 * (22 * (1 / r) - 3 * (1 / r) - 14 * (1 / r) - 5 * (1 / r)) ≤ …
     field_simp; /-> ⊢ 23.06 * r * (22 - 3 - 14 - 5) ≤ r * 50 * 0 - qq 1 + qq 1 * 2 - qq 1 ^ 2 -/ norm_num [qq]
notation "Wf" => Config 22→ℝ
def TT (u:Wf) := ∑ i,(∫ x,gradSqOf i u x)/2
def UU (u:Wf) := ∑ i:Fin 22,∫ x,(∑ j∈Finset.Iio i,1/‖x i-x j‖)*u x^2
def VV (u:Wf) (c:Space) := ∑ i,∫ x,1/‖x i-c‖*u x^2
def MM (u:Wf) (z:ℝ) := ∑ i,∫ x,1/max z ‖x i‖*u x^2
def mol (a b c:Space):Particles 22 := ⟨fun _=>1,coulomb [(3,a),(14,b),(5,c)],Pauli 11⟩
lemma en {u:Wf} (h:Test u) (l): (molecule 22 11 l).energy u=TT u+UU u-(l.map fun n=>n.1*VV u n.2).sum+nuclearRepulsion l*∫ x,u x^2 := by
 have H:∫ x,coulomb l x*u x^2=UU u-(l.map fun n=>n.1*VV u n.2).sum := by
  induction l with
  | nil =>
   --> ⊢ ∫ (x : Fin 22 → Space), coulomb [] x * u x ^ 2 = UU u - (List.map (fun n => n.1 * VV u n.2) []).sum
   simp only [coulomb,List.map_nil,List.sum_nil,sub_zero,UU,Finset.sum_mul Finset.univ]
   --> ⊢ ∫ (x : Fin 22 → Space), ∑ i, (∑ j < i, 1 / ‖x i - x j‖) * u x ^ 2 = ∑ i, ∫ (x : Config 22), (∑ j < i, 1 / ‖x i - x j‖) * u x ^ 2
   exact integral_finsetSum _ fun _ _=>by simp only [Finset.sum_mul]; /-> x✝¹ : Fin 22;  x✝ : x✝¹ ∈ Finset.univ  ⊢ Integrable (fun x => ∑ i < x✝¹, 1 / ‖x x✝¹ - x i‖ * u x ^ 2) volume -/ exact integrable_finsetSum _ fun j hj=>by have := (Finset.mem_Iio.1 hj).ne'; /-> j : Fin 22;  hj : j ∈ Finset.Iio x✝¹;  this : x✝¹ ≠ j  ⊢ Integrable (fun x => 1 / ‖x x✝¹ - x j‖ * u x ^ 2) volume -/ fun_prop (disch:=assumption)
  | cons n l ih =>
   --> n : ℝ × Space
   --> ih : ∫ (x : Fin 22 → Space), coulomb l x * u x ^ 2 = UU u - (List.map (fun n => n.1 * VV u n.2) l).sum
   --> ⊢ ∫ (x : Fin 22 → Space), coulomb (n :: l) x * u x ^ 2 = UU u - (List.map (fun n => n.1 * VV u n.2) (n :: l)).sum
   have e (x:Config 22):coulomb (n::l) x*u x^2=coulomb l x*u x^2-n.1*∑ i,1/‖x i-n.2‖*u x^2 := by
    simp only [coulomb,List.map_cons,List.sum_cons,Finset.sum_sub_distrib,Finset.sum_add_distrib,div_eq_mul_inv,←Finset.sum_mul,←Finset.mul_sum]; /-> ⊢ (1 * ∑ i, ∑ i_1 < i, ‖x i - x i_1‖⁻¹ - (n.1 * ∑ i, ‖x i - n.2‖⁻¹ + ∑ x_1, (List.map (fun n => n.1 * ‖x x_1 - n.2‖⁻¹) l).sum)) * u x ^ 2 = (1 * ∑ i, ∑ i_1 < i, ‖x i - x i_1‖⁻¹ - ∑ x_1, (List.map (fun n => n.1 * ‖x x_1 - n.2‖⁻¹) l).sum) * u x ^ 2 - n.1 * ((1 * ∑ i, ‖x i - n.2‖⁻¹) * u x ^ 2) -/ ring
   simp only [e]
   --> ⊢ ∫ (x : Fin 22 → Space), coulomb l x * u x ^ 2 - n.1 * ∑ i, 1 / ‖x i - n.2‖ * u x ^ 2 = …
   rw [integral_sub (by fun_prop) (by fun_prop),ih,integral_const_mul,integral_finsetSum _ (fun _ _=>by fun_prop)]
   --> ⊢ UU u - (List.map (fun n => n.1 * VV u n.2) l).sum - n.1 * ∑ i, ∫ (a : Fin 22 → Space), 1 / ‖a i - n.2‖ * u a ^ 2 = …
   simp only [List.map_cons,List.sum_cons,VV]; /-> ⊢ UU u - (List.map (fun n => n.1 * ∑ i, ∫ (x : Config 22), 1 / ‖x i - n.2‖ * u x ^ 2) l).sum - … = UU u - ((n.1 * ∑ i, ∫ (x : Config 22), 1 / ‖x i - n.2‖ * u x ^ 2) + (List.map (fun n => n.1 * ∑ i, ∫ (x : Config 22), 1 / ‖x i - n.2‖ * u x ^ 2) l).sum) -/ ring
 rw [energy_eq (by fun_prop) h.trial]
 --> ⊢ ∑ i, (∫ (x : Config 22), gradSqOf i u x) / (2 * (molecule 22 11 l).mass i) + ∫ (x : Fin 22 → Space), (molecule 22 11 l).potential x * u x ^ 2 = …
 simp only [molecule,add_mul,mul_one]
 --> ⊢ ∑ x, (∫ (x_1 : Config 22), gradSqOf x u x_1) / 2 + ∫ (x : Fin 22 → Space), coulomb l x * u x ^ 2 + nuclearRepulsion l * u x ^ 2 = …
 rw [integral_add (by fun_prop) (by fun_prop),H,integral_const_mul,TT]; /-> ⊢ … + (UU u - … + nuclearRepulsion l * ∫ (a : Fin 22 → Space), u a ^ 2) = ∑ i, (∫ (x : Config 22), gradSqOf i u x) / 2 + UU u - (List.map (fun n => n.1 * VV u n.2) l).sum + … -/ ring
def EE (l) := (molecule 22 11 l).groundEnergy-nuclearRepulsion l
def St (u:Wf) := Test u ∧ Pauli 11 u ∧ ∫ x,u x^2=1
lemma low (l:List (ℝ×Space)) (e:ℝ) (h:∀ u,St u→e ≤ TT u+UU u-(l.map fun n:ℝ×Space=>n.1*VV u n.2).sum):e ≤ EE l := by
 rw [EE,le_sub_iff_add_le,(regular_molecule _ _ _).le_groundEnergy_iff_states]
 --> ⊢ ∀ (ψ : (Fin 22 → Space) → ℝ), (molecule 22 11 l).IsState ψ → e + nuclearRepulsion l ≤ (molecule 22 11 l).energy ψ
 rintro u ⟨a,b,c,d⟩
 --> u : (Fin 22 → Space) → ℝ;  a : ContDiff ℝ (↑⊤) u;  b : HasCompactSupport u
 --> c : (molecule 22 11 l).Allowed u;  d : ∫ (x : Fin 22 → Space), u x ^ 2 = 1
 --> ⊢ e + nuclearRepulsion l ≤ (molecule 22 11 l).energy u
 rw [en ⟨a,b⟩,d]; /-> ⊢ e + nuclearRepulsion l ≤ TT u + UU u - (List.map (fun n => n.1 * VV u n.2) l).sum + nuclearRepulsion l * 1 -/ linarith [h u ⟨⟨a,b⟩,c,d⟩]
lemma upp {u} (h:St u) (l:List (ℝ×Space)) (t:ℝ) (ht:0<t) (Q:Space≃ₗᵢ[ℝ]Space) (a:Space): EE l ≤ t^2*TT u+t*UU u-t*(l.map fun n=>n.1*VV u (t•Q n.2+a)).sum := by
 let v:Wf := fun x=>u fun i=>t•Q (x i)+a
 have S (f:Wf) := (similarity Q a ht f).1
 --> S : ∀ (f : Config 22 → ℝ), (∫ (x : Config 22), f fun i => t • Q (x i) + a) = (∫ (x : Config 22), f x) / t ^ (22 * 3)
 obtain ⟨-,b,c⟩ := similarity Q a ht u
 --> b : Test u → Test fun x => u fun i => t • Q (x i) + a
 --> c : ∀ (j : Fin 22) (x : Config 22), gradSqOf j (fun x => u fun i => t • Q (x i) + a) x = t ^ 2 * gradSqOf j u fun i => t • Q (x i) + a
 replace b := b h.1
 --> b : Test fun x => u fun i => t • Q (x i) + a
 have p:0<t^(22*3) := by positivity
 generalize t^(22*3)=J at S p
 --> J : ℝ
 --> S : ∀ (f : Config 22 → ℝ), (∫ (x : Config 22), f fun i => t • Q (x i) + a) = (∫ (x : Config 22), f x) / J
 --> p : 0 < J
 have d (x y:Space):1/‖x-y‖=t*(1/‖(t•Q x+a)-(t•Q y+a)‖) := by
  rw [add_sub_add_right_eq_sub,←smul_sub,←map_sub,norm_smul,Q.norm_map,Real.norm_of_nonneg ht.le]; /-> ⊢ 1 / ‖x - y‖ = t * (1 / (t * ‖x - y‖)) -/ field_simp
 have A:TT v=t^2*TT u/J := by
  simp only [TT,v,c,integral_const_mul,S,Finset.mul_sum,Finset.sum_div]
  --> ⊢ ∑ x, t ^ 2 * ((∫ (x_1 : Config 22), gradSqOf x u x_1) / J) / 2 = ∑ i, t ^ 2 * ((∫ (x : Config 22), gradSqOf i u x) / 2) / J
  exact Finset.sum_congr rfl fun _ _=>by ring
 have B:UU v=t*(UU u/J) := by
  rw [UU,UU,Finset.sum_div,Finset.mul_sum]
  --> ⊢ ∑ i, ∫ (x : Config 22), (∑ j < i, 1 / ‖x i - x j‖) * v x ^ 2 = ∑ i, t * ((∫ (x : Config 22), (∑ j < i, 1 / ‖x i - x j‖) * u x ^ 2) / J)
  refine Finset.sum_congr rfl fun i _=>?_
  --> i : Fin 22;  x✝ : i ∈ Finset.univ
  --> ⊢ ∫ (x : Config 22), (∑ j < i, 1 / ‖x i - x j‖) * v x ^ 2 = t * ((∫ (x : Config 22), (∑ j < i, 1 / ‖x i - x j‖) * u x ^ 2) / J)
  rw [←S,←integral_const_mul]
  --> ⊢ … = ∫ (a_1 : Config 22), t * ((∑ j < i, 1 / ‖(fun i => t • Q (a_1 i) + a) i - (fun i => t • Q (a_1 i) + a) j‖) * (u fun i => t • Q (a_1 i) + a) ^ 2)
  simp only [←mul_assoc,Finset.mul_sum,←d,v]
 have C (y):VV v y=t*(VV u (t•Q y+a)/J) := by
  rw [VV,VV,Finset.sum_div,Finset.mul_sum]
  --> ⊢ ∑ i, ∫ (x : Config 22), 1 / ‖x i - y‖ * v x ^ 2 = ∑ i, t * ((∫ (x : Config 22), 1 / ‖x i - (t • Q y + a)‖ * u x ^ 2) / J)
  refine Finset.sum_congr rfl fun i _=>?_
  --> i : Fin 22;  x✝ : i ∈ Finset.univ
  --> ⊢ ∫ (x : Config 22), 1 / ‖x i - y‖ * v x ^ 2 = t * ((∫ (x : Config 22), 1 / ‖x i - (t • Q y + a)‖ * u x ^ 2) / J)
  rw [←S,←integral_const_mul]
  --> ⊢ … = ∫ (a_1 : Config 22), t * (1 / ‖(fun i => t • Q (a_1 i) + a) i - (t • Q y + a)‖ * (u fun i => t • Q (a_1 i) + a) ^ 2)
  simp only [←mul_assoc,←d,v]
 have D:(l.map fun n=>n.1*VV v n.2).sum=t/J*(l.map fun n=>n.1*VV u (t•Q n.2+a)).sum := by
  rw [←List.sum_map_mul_left]; congr 2; ext n; rw [C]; /-> n : ℝ × Space  ⊢ n.1 * (t * (VV u (t • Q n.2 + a) / J)) = t / J * (n.1 * VV u (t • Q n.2 + a)) -/ ring
 have H := (regular_molecule 22 11 l).le_groundEnergy_iff.1 le_rfl v b (fun i j n s x=>h.2.1 i j n s fun i=>t•Q (x i)+a)
 --> H : (molecule 22 11 l).groundEnergy * ∫ (x : Fin 22 → Space), v x ^ 2 ≤ (molecule 22 11 l).energy v
 rw [en (u:=v) b,A,B,D,show ∫ x,v x^2=_ from S fun x=>u x^2,h.2.2] at H
 --> H : (molecule 22 11 l).groundEnergy * (1 / J) ≤ t ^ 2 * TT u / J + t * (UU u / J) - t / J * (List.map (fun n => n.1 * VV u (t • Q n.2 + a)) l).sum + nuclearRepulsion l * (1 / J)
 unfold EE; field_simp at H; /-> H : (molecule 22 11 l).groundEnergy ≤ t * (t * TT u + UU u - …) + nuclearRepulsion l  ⊢ (molecule 22 11 l).groundEnergy - nuclearRepulsion l ≤ … -/ linarith
lemma bare {u} (h:St u): -1290.667 ≤ TT u-22*VV u 0 := by
 have z:(0:ℝ)<22 := by norm_num
 have F (s) := filling_squares (t:=hydrogenShells 2) (w:=fun q=>bohrLevel 22 2-bohrLevel 22 (q.2.2+q.1)) (f:=hydrogenState 22) (v:=fun x=> -22/‖x‖) (e:=bohrLevel 22 2) s (by norm_num) h.2.1 h.1 (by fun_prop) (fun a h=>(trial_hydrogenState z h).rapid) (by
  --> s : ℕ  ⊢ ∀ a ∈ hydrogenShells 2, 0 ≤ bohrLevel 22 2 - bohrLevel 22 (a.2.2 + a.1)
  intro a h
  --> a : ℕ × ℤ × ℕ;  h : a ∈ hydrogenShells 2
  have k:a.2.2+a.1<2 := (Finset.mem_filter.1 h).2.2
  generalize a.2.2+a.1=n at *
  --> n : ℕ;  k : n < 2  ⊢ 0 ≤ bohrLevel 22 2 - bohrLevel 22 n
  interval_cases n <;> norm_num [bohrLevel]) (by
  --> s : ℕ
  --> ⊢ ∀ (u : Space → ℝ), Test u → bohrLevel 22 2 * ∫ (y : Space), u y ^ 2 ≤ form₁ (fun x => -22 / ‖x‖) u u + ∑ a ∈ hydrogenShells 2, (bohrLevel 22 2 - bohrLevel 22 (a.2.2 + a.1)) * (∫ (y : Space), hydrogenState 22 a y * u y) ^ 2
  intro u h
  --> h✝ : St u✝;  u : Space → ℝ;  h : Test u
  have:=hydrogen_shells z 0 2 h
  --> this : (bohrLevel 22 2 * ∫ (x : Space), u x ^ 2) - ∑ q ∈ hydrogenShells 2, (bohrLevel 22 2 - bohrLevel 22 (q.2.2 + q.1)) * (∫ (x : Space), hydrogenState 22 q (x - 0) * u x) ^ 2 ≤ form₁ (fun x => -22 / ‖x - 0‖) u u
  simp only [sub_zero] at this; /-> this : … - ∑ x ∈ hydrogenShells 2, (bohrLevel 22 2 - bohrLevel 22 (x.2.2 + x.1)) * (∫ (x_1 : Space), hydrogenState 22 x x_1 * u x_1) ^ 2 ≤ form₁ (fun x => -22 / ‖x‖) u u -/ linarith)
 --> F : ∀ (s : ℕ), (↑(spinCount 22 11 s) * bohrLevel 22 2 - ∑ a ∈ hydrogenShells 2, (bohrLevel 22 2 - bohrLevel 22 (a.2.2 + a.1)) * ∫ (y : Space), hydrogenState 22 a y ^ 2) * ∫ (x : Config 22), u x ^ 2 ≤ ∑ i with spin 11 i = s, ((∫ (x : Config 22), gradSqOf i u x) / 2 + ∫ (x : Config 22), -22 / ‖x i‖ * u x ^ 2)
 have H:=add_spins (F 0) (F 1)
 rw [Finset.sum_congr (s₁:=hydrogenShells 2) (g:=fun q=>bohrLevel 22 2-bohrLevel 22 (q.2.2+q.1)) rfl (fun a h=>by simp [sq,hydrogenState_orthonormal z h h]),h.2.2] at H
 --> H : (↑(spinCount 22 11 0) * bohrLevel 22 2 - ∑ q ∈ hydrogenShells 2, (bohrLevel 22 2 - bohrLevel 22 (q.2.2 + q.1))) * 1 + (↑(spinCount 22 11 1) * bohrLevel 22 2 - ∑ q ∈ hydrogenShells 2, (bohrLevel 22 2 - bohrLevel 22 (q.2.2 + q.1))) * 1 ≤ ∑ i, ((∫ (x : Config 22), gradSqOf i u x) / 2 + ∫ (x : Config 22), -22 / ‖x i‖ * u x ^ 2)
 refine le_trans ?_ (H.trans_eq ?_)
 --> ⊢ -1290.667 ≤ (↑(spinCount 22 11 0) * bohrLevel 22 2 - ∑ q ∈ hydrogenShells 2, (bohrLevel 22 2 - bohrLevel 22 (q.2.2 + q.1))) * 1 + (↑(spinCount 22 11 1) * bohrLevel 22 2 - ∑ q ∈ hydrogenShells 2, (bohrLevel 22 2 - bohrLevel 22 (q.2.2 + q.1))) * 1
 · rw [sum_hydrogenShells]; /-> ⊢ -1290.667 ≤ (… - ∑ l ∈ Finset.range 2, ∑ k ∈ Finset.range (2 * l + 1), ∑ j ∈ Finset.range (2 - l), (bohrLevel 22 2 - bohrLevel 22 ((l, ↑k - ↑l, j).2.2 + (l, ↑k - ↑l, j).1))) * 1 + (… - ∑ l ∈ Finset.range 2, ∑ k ∈ Finset.range (2 * l + 1), ∑ j ∈ Finset.range (2 - l), (bohrLevel 22 2 - bohrLevel 22 ((l, ↑k - ↑l, j).2.2 + (l, ↑k - ↑l, j).1))) * 1 -/ norm_num [Finset.sum_range_succ,spinCount,bohrLevel]
 --> ⊢ ∑ i, ((∫ (x : Config 22), gradSqOf i u x) / 2 + ∫ (x : Config 22), -22 / ‖x i‖ * u x ^ 2) = TT u - 22 * VV u 0
 · rw [Finset.sum_add_distrib,sub_eq_add_neg,←neg_mul]
   --> ⊢ ∑ x, (∫ (x_1 : Config 22), gradSqOf x u x_1) / 2 + ∑ x, ∫ (x_1 : Config 22), -22 / ‖x_1 x‖ * u x_1 ^ 2 = TT u + -22 * VV u 0
   simp only [TT,VV,Finset.mul_sum,←integral_const_mul,sub_zero,←mul_assoc,mul_one_div]
lemma barN {u:Wf} (h:Test u):22*VV u 0-3*MM u 0.02-14*MM u 0.0008-5*MM u 0.0142 ≤ 2/23.06*TT u := by
 simp only [VV,MM,TT,Finset.mul_sum,←Finset.sum_sub_distrib,sub_zero]
 --> ⊢ ∑ x, ((((22 * ∫ (x_1 : Config 22), 1 / ‖x_1 x‖ * u x_1 ^ 2) - 3 * ∫ (x_1 : Config 22), 1 / max 2e-2 ‖x_1 x‖ * u x_1 ^ 2) - 14 * ∫ (x_1 : Config 22), 1 / max 8e-4 ‖x_1 x‖ * u x_1 ^ 2) - 5 * ∫ (x_1 : Config 22), 1 / max 142e-4 ‖x_1 x‖ * u x_1 ^ 2) ≤ ∑ i, 2 / 23.06 * ((∫ (x : Config 22), gradSqOf i u x) / 2)
 refine Finset.sum_le_sum fun i _=>?_
 --> i : Fin 22;  x✝ : i ∈ Finset.univ
 --> ⊢ (((22 * ∫ (x : Config 22), 1 / ‖x i‖ * u x ^ 2) - 3 * ∫ (x : Config 22), 1 / max 2e-2 ‖x i‖ * u x ^ 2) - 14 * ∫ (x : Config 22), 1 / max 8e-4 ‖x i‖ * u x ^ 2) - 5 * ∫ (x : Config 22), 1 / max 142e-4 ‖x i‖ * u x ^ 2 ≤ …
 have s (z:ℝ) (h) := (sm (fun x:Space=>‖x‖) (by fun_prop) z h).weight
 --> s : ∀ (z : ℝ), 0 < z → Weight fun x => 1 / max z ‖x‖
 have K (a b c d:Space→ℝ) (A:Weight a) (B:Weight b) (C:Weight c) (D:Weight d) (H:∀ u,Test u→∫ x,(23.06*(22*a x-3*b x-14*c x-5*d x))*u x^2 ≤ ∫ x,1*gradSq u x):
   23.06*(22*(∫ x,a (x i)*u x^2)-3*(∫ x,b (x i)*u x^2)-14*(∫ x,c (x i)*u x^2)-5*(∫ x,d (x i)*u x^2)) ≤ ∫ x,1*gradSqOf i u x := by
  have L {v:Space→ℝ} (w:Weight v) (k:ℝ) := ((Slice.one i).lifts_mean h.rapid w).const_mul k
  --> L : ∀ {v : Space → ℝ}, Weight v → ∀ (k : ℝ), (Slice.one i).Lifts u (fun u => k * ∫ (y : Space), v y * u y ^ 2) (k * ∫ (x : Config 22), v ((Slice.one i).get x) * u x ^ 2)
  refine (((((L A 22).sub (L B 3)).sub (L C 14)).sub (L D 5)).const_mul 23.06).le (lifts_gradSq h i (Weight.const 1)) fun x=>?_
  --> x : Config 22
  --> ⊢ 23.06 * ((((22 * ∫ (y : Space), a y * (fun y => u ((Slice.one i).put x y)) y ^ 2) - 3 * ∫ (y : Space), b y * (fun y => u ((Slice.one i).put x y)) y ^ 2) - 14 * ∫ (y : Space), c y * (fun y => u ((Slice.one i).put x y)) y ^ 2) - 5 * ∫ (y : Space), d y * (fun y => u ((Slice.one i).put x y)) y ^ 2) ≤ ∫ (y : Space), 1 * gradSq (fun y => u ((Slice.one i).put x y)) y
  have T:=(Slice.one i).test h x
  --> T : Test fun y => u ((Slice.one i).put x y)
  have G (v:Space→ℝ) (hv:Test v):23.06*(22*(∫ x,a x*v x^2)-3*(∫ x,b x*v x^2)-14*(∫ x,c x*v x^2)-5*(∫ x,d x*v x^2)) ≤ ∫ x,1*gradSq v x := by
   have:=H v hv
   --> this : ∫ (x : Space), 23.06 * (22 * a x - 3 * b x - 14 * c x - 5 * d x) * v x ^ 2 ≤ ∫ (x : Space), 1 * gradSq v x
   simp only [mul_assoc,sub_mul] at this
   --> this : ∫ (x : Space), 23.06 * (22 * (a x * v x ^ 2) - 3 * (b x * v x ^ 2) - 14 * (c x * v x ^ 2) - 5 * (d x * v x ^ 2)) ≤ ∫ (x : Space), 1 * gradSq v x
   rw [integral_const_mul,integral_sub,integral_sub,integral_sub] at this
   --> this : 23.06 * ((((∫ (a_1 : Space), 22 * (a a_1 * v a_1 ^ 2)) - ∫ (a : Space), 3 * (b a * v a ^ 2)) - ∫ (a : Space), 14 * (c a * v a ^ 2)) - ∫ (a : Space), 5 * (d a * v a ^ 2)) ≤ ∫ (x : Space), 1 * gradSq v x
   · simpa only [integral_const_mul] using this
   --> this : 23.06 * (((∫ (a_1 : Space), 22 * (a a_1 * v a_1 ^ 2) - 3 * (b a_1 * v a_1 ^ 2)) - ∫ (a : Space), 14 * (c a * v a ^ 2)) - ∫ (a : Space), 5 * (d a * v a ^ 2)) ≤ ∫ (x : Space), 1 * gradSq v x
   --> ⊢ Integrable (fun a_1 => 22 * (a a_1 * v a_1 ^ 2)) volume
   all_goals (clear this H L T; fun_prop)
  exact G _ T
 have:=K (fun x=>1/‖x‖) _ _ _ (by fun_prop) (s 0.02 (by norm_num)) (s 0.0008 (by norm_num)) (s 0.0142 (by norm_num)) bar
 --> this : 23.06 * ((((22 * ∫ (x : Config 22), 1 / ‖x i‖ * u x ^ 2) - 3 * ∫ (x : Config 22), 1 / max 2e-2 ‖x i‖ * u x ^ 2) - 14 * ∫ (x : Config 22), 1 / max 8e-4 ‖x i‖ * u x ^ 2) - 5 * ∫ (x : Config 22), 1 / max 142e-4 ‖x i‖ * u x ^ 2) ≤ ∫ (x : Config 22), 1 * gradSqOf i u x
 simp only [one_mul] at this; /-> this : … ≤ ∫ (x : Config 22), gradSqOf i u x -/ linarith
def rh:ℝ→ℝ := (Icc 0.999999 1).indicator 1
lemma rh0 (r):0 ≤ rh r := indicator_nonneg (by simp) _
@[fun_prop] lemma rhm:Measurable rh := measurable_const.indicator measurableSet_Icc
lemma rhr:Rapid fun y:Space=>rh ‖y‖ := ⟨by fun_prop,fun n=>⟨(1+1)^n,fun x=>by
 --> ⊢ (1 + ‖x‖) ^ n * |rh ‖x‖| ≤ (1 + 1) ^ n
 unfold rh indicator; split_ifs with h
 --> h : ‖x‖ ∈ Icc 0.999999 1  ⊢ (1 + ‖x‖) ^ n * |1 ‖x‖| ≤ (1 + 1) ^ n
 · simp only [Pi.one_apply,abs_one,mul_one]; gcongr; /-> ⊢ ‖x‖ ≤ 1 -/ exact h.2
 --> h : ‖x‖ ∉ Icc 0.999999 1  ⊢ (1 + ‖x‖) ^ n * |0| ≤ (1 + 1) ^ n
 · simp⟩⟩
def ms := ∫ y:Space,rh ‖y‖
lemma ms0:0 < ms := by
 refine (integral_pos_iff_support_of_nonneg (fun _=>rh0 _) rhr.integrable).2 ?_
 --> ⊢ 0 < volume (Function.support fun x => rh ‖x‖)
 obtain ⟨y,h⟩ := exists_norm_eq Space (show (0:ℝ) ≤ 0.9999995 by norm_num)
 --> y : Space;  h : ‖y‖ = 0.9999995
 refine ((isOpen_Ioo (a:=(0.999999:ℝ)) (b:=1)).preimage continuous_norm |>.measure_pos volume ⟨y,by norm_num [h]⟩).trans_le (measure_mono fun x h=>?_)
 --> x : Space;  h : x ∈ (fun a => ‖a‖) ⁻¹' Ioo 0.999999 1  ⊢ x ∈ Function.support fun x => rh ‖x‖
 simp [rh,h.1.le,h.2.le]
lemma newt (x:Space) (z:ℝ) (hz:z≠0):ms*(1/max |z| ‖x‖) ≤ ∫ y:Space,rh ‖y‖*(1/‖x-z•y‖) := by
 obtain ⟨x,rfl⟩:∃ w,x=z•w := ⟨z⁻¹•x,by simp [hz]⟩
 --> ⊢ ms * (1 / max |z| ‖z • x‖) ≤ ∫ (y : Space), rh ‖y‖ * (1 / ‖z • x - z • y‖)
 have N:=newton_shells rhm 0 x (by simp only [sub_zero]; /-> ⊢ Integrable (fun y => rh ‖y‖ / ‖y - x‖) volume -/ exact (rhr.div_weight (by fun_prop)).integrable)
 --> N : ∫ (y : Space), rh ‖y - 0‖ / ‖y - x‖ = ∫ (r : ℝ) in Ioi 0, 4 * Real.pi * r ^ 2 * rh r / max r ‖x - 0‖
 have M:=(Transforms.radial (0:Space) rh (by fun_prop)).integral
 --> M : ∫ (x : Space), rh ‖x - 0‖ = ∫ (p : ℝ) in Ioi 0, 4 * Real.pi * p ^ 2 * rh p
 simp only [sub_zero] at N M
 --> N : ∫ (y : Space), rh ‖y‖ / ‖y - x‖ = ∫ (r : ℝ) in Ioi 0, 4 * Real.pi * r ^ 2 * rh r / max r ‖x‖
 --> M : ∫ (x : Space), rh ‖x‖ = ∫ (p : ℝ) in Ioi 0, 4 * Real.pi * p ^ 2 * rh p
 have H:ms/max 1 ‖x‖ ≤ ∫ y,rh ‖y‖/‖y-x‖ := by
  rw [N,ms,M,←integral_div]
  --> ⊢ ∫ (a : ℝ) in Ioi 0, 4 * Real.pi * a ^ 2 * rh a / max 1 ‖x‖ ≤ ∫ (r : ℝ) in Ioi 0, 4 * Real.pi * r ^ 2 * rh r / max r ‖x‖
  refine integral_mono_of_nonneg (.of_forall fun r=>by have:=rh0 r; simp only [Pi.zero_apply,smul_eq_mul]; positivity) (Integrable.integrableOn ?_) (.of_forall fun r=>?_)
  --> ⊢ Integrable (fun r => 4 * Real.pi * r ^ 2 * rh r / max r ‖x‖) volume
  · have c:ContinuousOn (fun r:ℝ=>4*Real.pi*r^2/max r ‖x‖) (Icc 0.999999 1) := .div (by fun_prop) (by fun_prop) fun r h=>(lt_max_of_lt_left (by linarith [h.1])).ne'
    refine (c.integrableOn_Icc.integrable_indicator measurableSet_Icc).congr (.of_forall fun r=>?_)
    --> r : ℝ  ⊢ (Icc 0.999999 1).indicator (fun r => 4 * Real.pi * r ^ 2 / max r ‖x‖) r = … r
    by_cases h:r∈Icc (0.999999:ℝ) 1 <;> simp [rh,h]
  --> r : ℝ
  --> ⊢ (fun a => 4 * Real.pi * a ^ 2 * rh a / max 1 ‖x‖) r ≤ (fun r => 4 * Real.pi * r ^ 2 * rh r / max r ‖x‖) r
  · by_cases h:r∈Icc (0.999999:ℝ) 1 <;> simp [rh,h]
    --> h : r ∈ Icc 0.999999 1  ⊢ 4 * Real.pi * r ^ 2 / max 1 ‖x‖ ≤ 4 * Real.pi * r ^ 2 / max r ‖x‖
    have:0<r := by linarith [h.1]
    gcongr; /-> ⊢ r ≤ 1 -/ exact h.2
 have e:max |z| (|z| *‖x‖)=|z| *max 1 ‖x‖ := by rw [mul_max_of_nonneg _ _ (abs_nonneg z),mul_one]
 simp only [←smul_sub,norm_smul,Real.norm_eq_abs,e,norm_sub_rev x]
 --> ⊢ ms * (1 / (|z| * max 1 ‖x‖)) ≤ ∫ (y : Space), rh ‖y‖ * (1 / (|z| * ‖y - x‖))
 have G:=div_le_div_of_nonneg_right H (abs_nonneg z)
 --> G : ms / max 1 ‖x‖ / |z| ≤ (∫ (y : Space), rh ‖y‖ / ‖y - x‖) / |z|
 rw [←integral_div] at G
 --> G : ms / max 1 ‖x‖ / |z| ≤ ∫ (a : Space), rh ‖a‖ / ‖a - x‖ / |z|
 refine le_trans (le_of_eq (by ring)) (G.trans_eq ?_)
 --> ⊢ ∫ (a : Space), rh ‖a‖ / ‖a - x‖ / |z| = ∫ (y : Space), rh ‖y‖ * (1 / (|z| * ‖y - x‖))
 congr 1; ext y; /-> y : Space  ⊢ rh ‖y‖ / ‖y - x‖ / |z| = rh ‖y‖ * (1 / (|z| * ‖y - x‖)) -/ ring
lemma avg {u:Wf} (h:Test u) (z:ℝ) (hz:z≠0):Integrable (fun y:Space=>rh ‖y‖*VV u (z•y)) ∧ ms*MM u |z| ≤ ∫ y:Space,rh ‖y‖*VV u (z•y) := by
 have I (i:Fin 22):Integrable (fun p:Space×Config 22=>rh ‖p.1‖*(1/‖p.2 i-z•p.1‖*u p.2^2)) (volume.prod volume) := by
  have:=h.rapid.measurable
  --> this : Measurable u
  have m:AEStronglyMeasurable (fun p:Space×Config 22=>rh ‖p.1‖*(1/‖p.2 i-z•p.1‖*u p.2^2)) (volume.prod volume) := Measurable.aestronglyMeasurable (by fun_prop)
  refine (integrable_prod_iff m).2 ⟨.of_forall fun y=>by dsimp only; generalize z•y=c; apply Integrable.const_mul; fun_prop,?_⟩
  --> ⊢ Integrable (fun x => ∫ (y : Config 22), ‖rh ‖(x, y).1‖ * (1 / ‖(x, y).2 i - z • (x, y).1‖ * u (x, y).2 ^ 2)‖) volume
  refine (rhr.integrable.mul_const (((∫ x,gradSqOf i u x)+∫ x,u x^2)/2)).mono' m.norm.integral_prod_right' (.of_forall fun y=>?_)
  --> y : Space
  --> ⊢ ‖∫ (y_1 : Config 22), ‖rh ‖(y, y_1).1‖ * (1 / ‖(y, y_1).2 i - z • (y, y_1).1‖ * u (y, y_1).2 ^ 2)‖‖ ≤ rh ‖y‖ * (((∫ (x : Config 22), gradSqOf i u x) + ∫ (x : Config 22), u x ^ 2) / 2)
  rw [Real.norm_of_nonneg (by positivity)]
  --> ⊢ ∫ (y_1 : Config 22), ‖rh ‖(y, y_1).1‖ * (1 / ‖(y, y_1).2 i - z • (y, y_1).1‖ * u (y, y_1).2 ^ 2)‖ ≤ rh ‖y‖ * (((∫ (x : Config 22), gradSqOf i u x) + ∫ (x : Config 22), u x ^ 2) / 2)
  simp only [norm_mul,norm_div,norm_one,norm_norm,Real.norm_of_nonneg (rh0 _),Real.norm_of_nonneg (sq_nonneg _),integral_const_mul]
  --> ⊢ rh ‖y‖ * ∫ (a : Config 22), 1 / ‖a i - z • y‖ * u a ^ 2 ≤ …
  exact mul_le_mul_of_nonneg_left (by linarith [coulomb_nucleus_le h i (z•y) 1]) (rh0 _)
 simp only [VV,MM,Finset.mul_sum,←integral_const_mul]
 --> ⊢ Integrable (fun y => ∑ x, ∫ (a : Config 22), rh ‖y‖ * (1 / ‖a x - z • y‖ * u a ^ 2)) volume ∧ ∑ x, ∫ (a : Config 22), ms * (1 / max |z| ‖a x‖ * u a ^ 2) ≤ ∫ (y : Space), ∑ x, ∫ (a : Config 22), rh ‖y‖ * (1 / ‖a x - z • y‖ * u a ^ 2)
 refine ⟨integrable_finsetSum _ fun i _=>(I i).integral_prod_left,?_⟩
 --> ⊢ ∑ x, ∫ (a : Config 22), ms * (1 / max |z| ‖a x‖ * u a ^ 2) ≤ ∫ (y : Space), ∑ x, ∫ (a : Config 22), rh ‖y‖ * (1 / ‖a x - z • y‖ * u a ^ 2)
 rw [integral_finsetSum _ fun i _=>(I i).integral_prod_left]
 --> ⊢ … ≤ ∑ i, ∫ (a : Space) (y : Config 22), rh ‖(a, y).1‖ * (1 / ‖(a, y).2 i - z • (a, y).1‖ * u (a, y).2 ^ 2)
 refine Finset.sum_le_sum fun i _=>?_
 --> i : Fin 22;  x✝ : i ∈ Finset.univ  ⊢ ∫ (a : Config 22), ms * (1 / max |z| ‖a i‖ * u a ^ 2) ≤ …
 rw [integral_integral_swap (I i)]
 --> ⊢ … ≤ ∫ (y : Config 22) (x : Space), rh ‖(x, y).1‖ * (1 / ‖(x, y).2 i - z • (x, y).1‖ * u (x, y).2 ^ 2)
 refine integral_mono_of_nonneg (.of_forall fun x=>by (have hm := ms0; simp only [Pi.zero_apply]; positivity)) (I i).integral_prod_right (.of_forall fun x=>?_)
 --> x : Config 22  ⊢ (fun a => ms * (1 / max |z| ‖a i‖ * u a ^ 2)) x ≤ (fun y => ∫ (x : Space), …) x
 simp only [←mul_assoc,integral_mul_const]
 --> ⊢ ms * (1 / max |z| ‖x i‖) * u x ^ 2 ≤ (∫ (a : Space), rh ‖a‖ * (1 / ‖x i - z • a‖)) * u x ^ 2
 exact mul_le_mul_of_nonneg_right (newt _ z hz) (sq_nonneg _)
lemma stage {u} (h:St u):min (EE nuclei) (EE nuclei/0.999999) ≤ 2506/2306*TT u+UU u-22*VV u 0 := by
 set e:=min (EE nuclei) (EE nuclei/0.999999)
 --> ⊢ e ≤ 2506 / 2306 * TT u + UU u - 22 * VV u 0
 have T:0 ≤ TT u := by unfold TT gradSqOf; /-> ⊢ 0 ≤ ∑ i, (∫ (x : Config 22), ∑ k, pd (unitOf i k) u x ^ 2) / 2 -/ positivity
 have P (y:Space):3*(rh ‖y‖*VV u ((0.02:ℝ)•y))+14*(rh ‖y‖*VV u ((0.0008:ℝ)•y))+5*(rh ‖y‖*VV u ((-0.0142:ℝ)•y)) ≤ rh ‖y‖*(TT u+UU u-e) := by
  unfold rh indicator; split_ifs with k
  swap; /-> k : ‖y‖ ∉ Icc 0.999999 1  ⊢ 3 * (0 * VV u (2e-2 • y)) + 14 * (0 * VV u (8e-4 • y)) + 5 * (0 * VV u (-142e-4 • y)) ≤ 0 * (TT u + UU u - e) -/ simp
  --> k : ‖y‖ ∈ Icc 0.999999 1
  --> ⊢ 3 * (1 ‖y‖ * VV u (2e-2 • y)) + 14 * (1 ‖y‖ * VV u (8e-4 • y)) + 5 * (1 ‖y‖ * VV u (-142e-4 • y)) ≤ 1 ‖y‖ * (TT u + UU u - e)
  have p:0<‖y‖ := by linarith [k.1]
  obtain ⟨Q,q⟩:∃ Q:Space≃ₗᵢ[ℝ]Space,Q (‖y‖•QM.unit 2)=y := ⟨_,Submodule.reflection_sub (by simp [norm_smul,QM.unit])⟩
  have r (z:ℝ):‖y‖•Q !₂[0,0,z]=z•y := by
   have: !₂[0,0,z]=z•QM.unit 2 := by ext i; /-> i : Fin 3  ⊢ !₂[0, 0, z].ofLp i = (z • QM.unit 2).ofLp i -/ fin_cases i <;> simp [QM.unit]
   rw [this,map_smul,smul_comm,←map_smul,q]
  have H:=upp h nuclei _ p Q 0
  --> H : EE nuclei ≤ ‖y‖ ^ 2 * TT u + ‖y‖ * UU u - ‖y‖ * (List.map (fun n => n.1 * VV u (‖y‖ • Q n.2 + 0)) nuclei).sum
  conv_rhs at H => simp only [nuclei,List.map_cons,List.map_nil,List.sum_cons,List.sum_nil,r,add_zero]
  --> H : EE nuclei ≤ ‖y‖ ^ 2 * TT u + ‖y‖ * UU u - ‖y‖ * (3 * VV u (2e-2 • y) + (14 * VV u (8e-4 • y) + 5 * VV u (-142e-4 • y)))
  have a:e ≤ EE nuclei := min_le_left _ _
  have b:e*0.999999 ≤ EE nuclei := (le_div_iff₀ (by norm_num)).1 (min_le_right _ _)
  have c:‖y‖*e ≤ EE nuclei := by rcases le_total e 0 with s|s <;> nlinarith only [a,b,s,k.1,k.2]
  simp only [Pi.one_apply,one_mul]
  --> ⊢ 3 * VV u (2e-2 • y) + 14 * VV u (8e-4 • y) + 5 * VV u (-142e-4 • y) ≤ TT u + UU u - e
  apply le_of_mul_le_mul_left _ p
  --> ⊢ ‖y‖ * (3 * VV u (2e-2 • y) + 14 * VV u (8e-4 • y) + 5 * VV u (-142e-4 • y)) ≤ ‖y‖ * (TT u + UU u - e)
  linarith [mul_nonneg (mul_nonneg p.le T) (sub_nonneg.2 k.2)]
 obtain ⟨a,A⟩:=avg h.1 0.02 (by norm_num)
 --> a : Integrable (fun y => rh ‖y‖ * VV u (2e-2 • y)) volume
 --> A : ms * MM u |2e-2| ≤ ∫ (y : Space), rh ‖y‖ * VV u (2e-2 • y)
 obtain ⟨b,B⟩:=avg h.1 0.0008 (by norm_num)
 --> b : Integrable (fun y => rh ‖y‖ * VV u (8e-4 • y)) volume
 --> B : ms * MM u |8e-4| ≤ ∫ (y : Space), rh ‖y‖ * VV u (8e-4 • y)
 obtain ⟨c,C⟩:=avg h.1 (-0.0142) (by norm_num)
 --> c : Integrable (fun y => rh ‖y‖ * VV u (-142e-4 • y)) volume
 --> C : ms * MM u |(-142e-4)| ≤ ∫ (y : Space), rh ‖y‖ * VV u (-142e-4 • y)
 rw [abs_neg] at C
 --> C : ms * MM u |142e-4| ≤ ∫ (y : Space), rh ‖y‖ * VV u (-142e-4 • y)
 rw [abs_of_pos (by norm_num)] at A B C
 --> A : ms * MM u 2e-2 ≤ ∫ (y : Space), rh ‖y‖ * VV u (2e-2 • y)
 --> B : ms * MM u 8e-4 ≤ ∫ (y : Space), rh ‖y‖ * VV u (8e-4 • y)
 --> C : ms * MM u 142e-4 ≤ ∫ (y : Space), rh ‖y‖ * VV u (-142e-4 • y)
 have d:=(a.const_mul 3).fun_add (b.const_mul 14)
 --> d : Integrable (fun i => 3 * (rh ‖i‖ * VV u (2e-2 • i)) + 14 * (rh ‖i‖ * VV u (8e-4 • i))) volume
 have H:=integral_mono (d.fun_add (c.const_mul 5)) (rhr.integrable.mul_const _) P
 --> H : ∫ (x : Space), 3 * (rh ‖x‖ * VV u (2e-2 • x)) + 14 * (rh ‖x‖ * VV u (8e-4 • x)) + 5 * (rh ‖x‖ * VV u (-142e-4 • x)) ≤ ∫ (x : Space), rh ‖x‖ * (TT u + UU u - e)
 rw [integral_add d (c.const_mul 5),integral_add (a.const_mul 3) (b.const_mul 14)] at H
 --> H : ((∫ (a : Space), 3 * (rh ‖a‖ * VV u (2e-2 • a))) + ∫ (a : Space), 14 * (rh ‖a‖ * VV u (8e-4 • a))) + ∫ (a : Space), 5 * (rh ‖a‖ * VV u (-142e-4 • a)) ≤ …
 simp only [integral_const_mul,integral_mul_const] at H
 --> H : ((3 * ∫ (a : Space), rh ‖a‖ * VV u (2e-2 • a)) + 14 * ∫ (a : Space), rh ‖a‖ * VV u (8e-4 • a)) + 5 * ∫ (a : Space), rh ‖a‖ * VV u (-142e-4 • a) ≤ (∫ (a : Space), rh ‖a‖) * (TT u + UU u - e)
 rw [←ms] at H
 --> H : … ≤ ms * (TT u + UU u - e)
 have:3*MM u 0.02+14*MM u 0.0008+5*MM u 0.0142 ≤ TT u+UU u-e := le_of_mul_le_mul_left (a:=ms) (by linarith) ms0
 linarith [barN h.1]
lemma zz:(!₂[0,0,0]:Space)=0 := by ext i; fin_cases i <;> rfl
lemma scl {u} (h:St u) (t:ℝ) (ht:0<t) (Q:Space≃ₗᵢ[ℝ]Space) (a:Space):∃ w,St w ∧ TT w=t^2*TT u ∧ UU w=t*UU u ∧ VV w 0=t*VV u a := by
 let v:Wf := fun x=>u fun i=>t•Q (x i)+a
 have S (f:Wf) := (similarity Q a ht f).1
 --> S : ∀ (f : Config 22 → ℝ), (∫ (x : Config 22), f fun i => t • Q (x i) + a) = (∫ (x : Config 22), f x) / t ^ (22 * 3)
 obtain ⟨-,b,c⟩ := similarity Q a ht u
 --> b : Test u → Test fun x => u fun i => t • Q (x i) + a
 --> c : ∀ (j : Fin 22) (x : Config 22), gradSqOf j (fun x => u fun i => t • Q (x i) + a) x = t ^ 2 * gradSqOf j u fun i => t • Q (x i) + a
 replace b := b h.1
 --> b : Test fun x => u fun i => t • Q (x i) + a
 have p:0<t^(22*3) := by positivity
 generalize t^(22*3)=J at S p
 --> J : ℝ
 --> S : ∀ (f : Config 22 → ℝ), (∫ (x : Config 22), f fun i => t • Q (x i) + a) = (∫ (x : Config 22), f x) / J
 --> p : 0 < J
 have d (x y:Space):1/‖x-y‖=t*(1/‖(t•Q x+a)-(t•Q y+a)‖) := by
  rw [add_sub_add_right_eq_sub,←smul_sub,←map_sub,norm_smul,Q.norm_map,Real.norm_of_nonneg ht.le]; field_simp
 have A:TT v=t^2*TT u/J := by
  simp only [TT,v,c,integral_const_mul,S,Finset.mul_sum,Finset.sum_div]
  --> ⊢ ∑ x, t ^ 2 * ((∫ (x_1 : Config 22), gradSqOf x u x_1) / J) / 2 = ∑ i, t ^ 2 * ((∫ (x : Config 22), gradSqOf i u x) / 2) / J
  exact Finset.sum_congr rfl fun _ _=>by ring
 have B:UU v=t*(UU u/J) := by
  rw [UU,UU,Finset.sum_div,Finset.mul_sum]
  --> ⊢ ∑ i, ∫ (x : Config 22), (∑ j < i, 1 / ‖x i - x j‖) * v x ^ 2 = ∑ i, t * ((∫ (x : Config 22), (∑ j < i, 1 / ‖x i - x j‖) * u x ^ 2) / J)
  refine Finset.sum_congr rfl fun i _=>?_
  --> i : Fin 22;  x✝ : i ∈ Finset.univ
  --> ⊢ ∫ (x : Config 22), (∑ j < i, 1 / ‖x i - x j‖) * v x ^ 2 = t * ((∫ (x : Config 22), (∑ j < i, 1 / ‖x i - x j‖) * u x ^ 2) / J)
  rw [←S,←integral_const_mul]
  --> ⊢ … = ∫ (a_1 : Config 22), t * ((∑ j < i, 1 / ‖(fun i => t • Q (a_1 i) + a) i - (fun i => t • Q (a_1 i) + a) j‖) * (u fun i => t • Q (a_1 i) + a) ^ 2)
  simp only [←mul_assoc,Finset.mul_sum,←d,v]
 have C (y):VV v y=t*(VV u (t•Q y+a)/J) := by
  rw [VV,VV,Finset.sum_div,Finset.mul_sum]
  --> ⊢ ∑ i, ∫ (x : Config 22), 1 / ‖x i - y‖ * v x ^ 2 = ∑ i, t * ((∫ (x : Config 22), 1 / ‖x i - (t • Q y + a)‖ * u x ^ 2) / J)
  refine Finset.sum_congr rfl fun i _=>?_
  --> i : Fin 22;  x✝ : i ∈ Finset.univ
  --> ⊢ ∫ (x : Config 22), 1 / ‖x i - y‖ * v x ^ 2 = t * ((∫ (x : Config 22), 1 / ‖x i - (t • Q y + a)‖ * u x ^ 2) / J)
  rw [←S,←integral_const_mul]
  --> ⊢ … = ∫ (a_1 : Config 22), t * (1 / ‖(fun i => t • Q (a_1 i) + a) i - (t • Q y + a)‖ * (u fun i => t • Q (a_1 i) + a) ^ 2)
  simp only [←mul_assoc,←d,v]
 have tv:Test v := b
 have e (f:ℝ):(√J*f)^2=J*f^2 := by rw [mul_pow,Real.sq_sqrt p.le]
 have g (i x):gradSqOf i (fun x=>√J*v x) x=J*gradSqOf i v x := by
  have:DifferentiableAt ℝ v x := tv.smooth.differentiable (by simp) x
  simp (disch:=assumption) only [gradSqOf,pd_const_mul,e,Finset.mul_sum]
 refine ⟨fun x=>√J*v x,⟨⟨contDiff_const.mul tv.smooth,tv.compact.mul_left⟩,(pauli_similarity Q a ht 11 u _ (by positivity)).2 h.2.1,?_⟩,?_,?_,?_⟩
 --> ⊢ ∫ (x : Config 22), (fun x => √J * v x) x ^ 2 = 1
 · simp only [e,integral_const_mul]
   --> ⊢ J * ∫ (a : Config 22), v a ^ 2 = 1
   rw [show ∫ x,v x^2=_ from S fun x=>u x^2,h.2.2]; /-> ⊢ J * (1 / J) = 1 -/ field_simp
 --> ⊢ (TT fun x => √J * v x) = t ^ 2 * TT u
 · trans J*TT v
   --> ⊢ (TT fun x => √J * v x) = J * TT v
   · simp only [TT,g,integral_const_mul,Finset.mul_sum,mul_div_assoc]
   --> ⊢ J * TT v = t ^ 2 * TT u
   · rw [A]; /-> ⊢ J * (t ^ 2 * TT u / J) = t ^ 2 * TT u -/ field_simp
 --> ⊢ (UU fun x => √J * v x) = t * UU u
 · trans J*UU v
   --> ⊢ (UU fun x => √J * v x) = J * UU v
   · simp only [UU,e,mul_left_comm _ J,integral_const_mul,←Finset.mul_sum]
   --> ⊢ J * UU v = t * UU u
   · rw [B]; /-> ⊢ J * (t * (UU u / J)) = t * UU u -/ field_simp
 --> ⊢ VV (fun x => √J * v x) 0 = t * VV u a
 · trans J*VV v 0
   --> ⊢ VV (fun x => √J * v x) 0 = J * VV v 0
   · simp only [VV,e,mul_left_comm _ J,integral_const_mul,←Finset.mul_sum]
   --> ⊢ J * VV v 0 = t * VV u a
   · rw [C,map_zero,smul_zero,zero_add]; /-> ⊢ J * (t * (VV u a / J)) = t * VV u a -/ field_simp
theorem main : Facts → Claim (0) ∧ ¬Claim (103.008) := by
 intro _
 --> a✝ : Facts
 have q:quantity=EE nuclei-EE united := by simp [quantity,EE,united,nuclearRepulsion]
 have A:EE united ≤ EE nuclei := low _ _ fun u h=>by
  --> u : Config 22 → ℝ;  h : St u
  --> ⊢ EE united ≤ TT u + UU u - (List.map (fun n => n.1 * VV u n.2) nuclei).sum
  have H:=upp h united 1 one_pos (.refl ℝ _)
  --> H : ∀ (a : Space), EE united ≤ 1 ^ 2 * TT u + 1 * UU u - 1 * (List.map (fun n => n.1 * VV u (1 • (LinearIsometryEquiv.refl ℝ Space) n.2 + a)) united).sum
  generalize EE united=e at *
  --> e : ℝ;  q : quantity = EE nuclei - e;  H : ∀ (a : Space), e ≤ …
  --> ⊢ e ≤ TT u + UU u - (List.map (fun n => n.1 * VV u n.2) nuclei).sum
  simp [united,zz] at H
  --> H : ∀ (a : Space), e ≤ TT u + UU u - 22 * VV u a
  simp only [nuclei,List.map_cons,List.map_nil,List.sum_cons,List.sum_nil]
  --> ⊢ e ≤ TT u + UU u - (3 * VV u !₂[0, 0, 2e-2] + (14 * VV u !₂[0, 0, 8e-4] + (5 * VV u !₂[0, 0, -142e-4] + 0)))
  linarith [H !₂[0,0,0.02],H !₂[0,0,0.0008],H !₂[0,0,-0.0142]]
 have B: -1290.667 ≤ EE united := low _ _ fun u h=>by
  --> u : Config 22 → ℝ;  h : St u
  --> ⊢ -1290.667 ≤ TT u + UU u - (List.map (fun n => n.1 * VV u n.2) united).sum
  have:0 ≤ UU u := by unfold UU; /-> ⊢ 0 ≤ ∑ i, ∫ (x : Config 22), (∑ j < i, 1 / ‖x i - x j‖) * u x ^ 2 -/ positivity
  simp [united,zz]; /-> ⊢ 22 * VV u 0 ≤ TT u + UU u + 1290.667 -/ linarith [bare h]
 have C:2506/2306*min (EE nuclei) (EE nuclei/0.999999) ≤ EE united := low _ _ fun u h=>by
  --> u : Config 22 → ℝ;  h : St u
  --> ⊢ 2506 / 2306 * min (EE nuclei) (EE nuclei / 0.999999) ≤ TT u + UU u - (List.map (fun n => n.1 * VV u n.2) united).sum
  obtain ⟨v,s,a,b,c⟩:=scl h (2306/2506) (by norm_num) (.refl ℝ _) 0
  --> v : Config 22 → ℝ;  s : St v;  a : TT v = (2306 / 2506) ^ 2 * TT u;  b : UU v = 2306 / 2506 * UU u
  --> c : VV v 0 = 2306 / 2506 * VV u 0
  have:=stage s
  --> this : min (EE nuclei) (EE nuclei / 0.999999) ≤ 2506 / 2306 * TT v + UU v - 22 * VV v 0
  simp only [united,zz,List.map_cons,List.map_nil,List.sum_cons,List.sum_nil]; /-> ⊢ 2506 / 2306 * min (EE nuclei) (EE nuclei / 0.999999) ≤ TT u + UU u - (22 * VV u 0 + 0) -/ linarith
 unfold Claim; rw [q]
 --> ⊢ 0 ≤ EE nuclei - EE united ∧ ¬103.008 ≤ EE nuclei - EE united
 refine ⟨by linarith,fun h=>?_⟩
 --> h : 103.008 ≤ EE nuclei - EE united  ⊢ False
 rcases min_choice (EE nuclei) (EE nuclei/0.999999) with k|k <;> rw [k] at C <;> norm_num at C <;> linarith
end
end
```
